# BSi¹⁶⁺: spin contact: bounds proved in Lean

## Problem

I want rigorous lower and upper bounds on the Fermi contact spin density in the lowest state of BSi¹⁶⁺ with its nuclei 0.9 bohr apart, among the states with 2 of the 3 spins up. That is the density of spin-up electrons less that of spin-down electrons at the boron nucleus at (0, 0, 0.663), in bohr⁻³. The Hamiltonian is the nonrelativistic Coulomb one, with fixed point nuclei, whose positions the Lean file below gives in bohr. If the lowest level is degenerate, I want the least value over its real wave functions.

## Result

The exact value is between -3877 and 5926.01.

## The claim in Lean 4

```lean
import Mathlib

open MeasureTheory

abbrev Space := EuclideanSpace ℝ (Fin 3)

/-- `N` quantum particles: their masses, their potential energy, and a condition on their wave function. -/
structure Particles (N : ℕ) where
  mass : Fin N → ℝ
  potential : (Fin N → Space) → ℝ
  Allowed : ((Fin N → Space) → ℝ) → Prop

def Particles.IsState {N : ℕ} (S : Particles N) (ψ : (Fin N → Space) → ℝ) : Prop :=
  ContDiff ℝ (⊤ : ℕ∞) ψ ∧ HasCompactSupport ψ ∧ S.Allowed ψ ∧ ∫ x, ψ x ^ 2 = 1

noncomputable def kinetic {N : ℕ} (mass : Fin N → ℝ) (ψ : (Fin N → Space) → ℝ)
    (x : Fin N → Space) : ℝ :=
  ∑ i, ∑ k, fderiv ℝ ψ x (Pi.single i (EuclideanSpace.single k 1)) ^ 2 / (2 * mass i)

noncomputable def Particles.energy {N : ℕ} (S : Particles N) (ψ : (Fin N → Space) → ℝ) : ℝ :=
  ∫ x, (kinetic S.mass ψ x + S.potential x * ψ x ^ 2)

noncomputable def Particles.groundEnergy {N : ℕ} (S : Particles N) : ℝ :=
  sInf (S.energy '' {ψ | S.IsState ψ})

/-- The Pauli principle for electrons, of which the first `up` have spin up and the rest spin down. -/
def Pauli {N : ℕ} (up : ℕ) (ψ : (Fin N → Space) → ℝ) : Prop :=
  ∀ i j : Fin N, i ≠ j → (i.val < up ↔ j.val < up) → ∀ x, ψ (x ∘ Equiv.swap i j) = -ψ x

/-- The Coulomb energy of electrons at `x`, among nuclei given as (charge, position). -/
noncomputable def coulomb {N : ℕ} (nuclei : List (ℝ × Space)) (x : Fin N → Space) : ℝ :=
  ∑ i, ((∑ j ∈ Finset.Iio i, 1 / ‖x i - x j‖) - (nuclei.map fun n => n.1 / ‖x i - n.2‖).sum)

/-- The Coulomb repulsion of the nuclei, with each pair counted once. -/
noncomputable def nuclearRepulsion : List (ℝ × Space) → ℝ
  | [] => 0
  | n :: rest => (rest.map fun m => n.1 * m.1 / ‖n.2 - m.2‖).sum + nuclearRepulsion rest

/-- `N` electrons, `up` of them with spin up, among fixed nuclei. -/
noncomputable def molecule (N up : ℕ) (nuclei : List (ℝ × Space)) : Particles N where
  mass _ := 1
  potential x := coulomb nuclei x + nuclearRepulsion nuclei
  Allowed := Pauli up

/-- The same particles, with a further condition on their wave function. -/
def Particles.restrict {N : ℕ} (S : Particles N) (P : ((Fin N → Space) → ℝ) → Prop) : Particles N :=
  { S with Allowed := fun ψ => S.Allowed ψ ∧ P ψ }

/-- The same particles, with `V` added to their potential energy. -/
def Particles.perturb {N : ℕ} (S : Particles N) (V : (Fin N → Space) → ℝ) : Particles N :=
  { S with potential := fun x => S.potential x + V x }

/-- The energy levels, by the min-max principle. They are counted from 0, with multiplicity. -/
noncomputable def Particles.level {N : ℕ} (S : Particles N) (k : ℕ) : ℝ :=
  sInf {E | ∃ ψ : Fin (k + 1) → (Fin N → Space) → ℝ, ∀ c : Fin (k + 1) → ℝ, ∑ a, c a ^ 2 = 1 →
    S.IsState (∑ a, c a • ψ a) ∧ S.energy (∑ a, c a • ψ a) ≤ E}

noncomputable def mean {N : ℕ} (f ψ : (Fin N → Space) → ℝ) : ℝ :=
  ∫ x, f x * ψ x ^ 2

/-- The value of `A` in the ground state, or its least value if there are several: the lower limit of
`A ψ` as the energy of `ψ` tends to the lowest. -/
noncomputable def Particles.groundValue {N : ℕ} (S : Particles N) (A : ((Fin N → Space) → ℝ) → ℝ) : ℝ :=
  sSup {a | ∃ ε > 0, ∀ ψ, S.IsState ψ → S.energy ψ ≤ S.groundEnergy + ε → a ≤ A ψ}

/-- The ground state's mean of a singular function, given as the limit of `f a` as `a` falls to 0. -/
noncomputable def Particles.singularMean {N : ℕ} (S : Particles N)
    (f : ℝ → (Fin N → Space) → ℝ) : ℝ :=
  Filter.liminf (fun a => S.groundValue (mean (f a))) (nhdsWithin 0 (Set.Ioi 0))

/-- As `a` falls to 0, `spike a ‖y‖` tends to Dirac's delta function in three dimensions. -/
noncomputable def spike (a r : ℝ) : ℝ :=
  3 * a ^ 2 / (4 * Real.pi * Real.sqrt (r ^ 2 + a ^ 2) ^ 5)

/-- The sum of `g` over the electrons with spin up, less its sum over those with spin down. -/
noncomputable def spinSum {N : ℕ} (up : ℕ) (g : Space → ℝ) (x : Fin N → Space) : ℝ :=
  ∑ i : Fin N, if i.val < up then g (x i) else -g (x i)

noncomputable def nuclei : List (ℝ × Space) :=
  [(14, !₂[0, 0, -0.237]), (5, !₂[0, 0, 0.663])]

noncomputable def quantity : ℝ :=
  (molecule 3 2 nuclei).singularMean fun a => spinSum 2 fun y => spike a ‖y - !₂[0, 0, 0.663]‖

def Claim (bound : ℝ) : Prop :=
  bound ≤ quantity
```

No numerical facts are assumed, so `Facts` below is just `True`.

## Proof

Comments that start with `-->` or `/->` are Lean's own output: what is new in the first goal and its hypotheses before the next tactic, apart from very long entries. In them, … is a subterm that hasn't changed since that goal or hypothesis was last shown.

```lean
set_option maxHeartbeats 1000000
noncomputable section
abbrev X := Fin 3 → Space
abbrev Sm (f:X→ℝ) := ContDiff ℝ (⊤:ℕ∞) f
def ee (j k:Fin 3):X := Pi.single j (EuclideanSpace.single k 1)
def D (j k:Fin 3) (f:X→ℝ) (x:X) := fderiv ℝ f x (ee j k)
variable {f g p w:X→ℝ} {j k:Fin 3} {y:X→Space} {a:ℝ}
lemma Dc (h:Sm f) (j k) : Continuous (D j k f) :=
 (h.continuous_fderiv (by simp)).clm_apply continuous_const
lemma Dl (h:Sm f) (j k x) : HasDerivAt (fun t:ℝ=>f (x+t•ee j k)) (D j k f x) 0 :=
 (h.differentiable (by simp) x).hasFDerivAt.hasLineDerivAt _
lemma Dm (h:Sm f) (i:Sm g) (x) : D j k (fun x=>f x*g x) x=D j k f x*g x+f x*D j k g x := by
 simpa using (Dl (h.mul i) j k x).unique ((Dl h j k x).mul (Dl i j k x))
structure Y (j:Fin 3) (y:X→Space):Prop where
 s:ContDiff ℝ (⊤:ℕ∞) y
 l:∀ x k (t:ℝ),y (x+t•ee j k)=y x+t•EuclideanSpace.single k 1
lemma Yc (j) (c:Space):Y j (fun x=>x j-c) := ⟨by fun_prop,by intros;simp [ee];abel⟩
lemma Y.c (h:Y j y) (k):Sm (fun x=>y x k) := contDiff_euclidean.1 h.s k
lemma Y.d (h:Y j y) (k x):D j k (fun x=>y x k) x=1 := by
 apply (Dl (h.c k) j k x).unique
 --> ⊢ HasDerivAt (fun t => (y (x + t • ee j k)).ofLp k) 1 0
 simpa [h.l] using (hasDerivAt_id' (0:ℝ)).const_add (y x k)
def G (a:ℝ) (v:Space) := (√(‖v‖^2+a^2))⁻¹
lemma G0 (a v):0≤G a v := by unfold G;positivity
lemma ns (v:Space):‖v‖^2=v 0^2+v 1^2+v 2^2 := by simp [EuclideanSpace.norm_sq_eq,Fin.sum_univ_three]
lemma G1 (h:0<a) (v:Space):G a v^2*(v 0^2+v 1^2+v 2^2+a^2)=1 := by
 rw [←ns,G,inv_pow,Real.sq_sqrt (by positivity)];/-> ⊢ (‖v‖ ^ 2 + a ^ 2)⁻¹ * (‖v‖ ^ 2 + a ^ 2) = 1 -/ field_simp
lemma Y.gg (h:Y j y) (ha:0<a):Sm (fun x=>G a (y x)) :=
 (((h.s.norm_sq ℝ).add contDiff_const).sqrt (fun x=>by positivity)).inv (fun x=>by positivity)
lemma Y.dg (h:Y j y) (ha:0<a) (k x):D j k (fun x=>G a (y x)) x= -y x k*G a (y x)^3 := by
 apply (Dl (h.gg ha) j k x).unique
 --> ⊢ HasDerivAt (fun t => G a (y (x + t • ee j k))) (-(y x).ofLp k * G a (y x) ^ 3) 0
 have e (t:ℝ):‖y (x+t•ee j k)‖^2=‖y x‖^2+t*(t+2*y x k) := by
  rw [h.l,ns,ns];/-> ⊢ (y x + t • EuclideanSpace.single k 1).ofLp 0 ^ 2 + (y x + t • EuclideanSpace.single k 1).ofLp 1 ^ 2 + (y x + t • EuclideanSpace.single k 1).ofLp 2 ^ 2 = (y x).ofLp 0 ^ 2 + (y x).ofLp 1 ^ 2 + (y x).ofLp 2 ^ 2 + t * (t + 2 * (y x).ofLp k) -/ fin_cases k <;> simp <;> ring
 simp only [G,e]
 --> ⊢ HasDerivAt (fun t => (√(‖y x‖ ^ 2 + t * (t + 2 * (y x).ofLp k) + a ^ 2))⁻¹) (-(y x).ofLp k * (√(‖y x‖ ^ 2 + a ^ 2))⁻¹ ^ 3) 0
 have i:=hasDerivAt_id' (0:ℝ)
 --> i : HasDerivAt (fun x => x) 1 0
 refine (((((i.fun_mul (i.add_const (2*y x k))).const_add (‖y x‖^2)).add_const (a^2)).sqrt (by simp only [zero_mul];positivity)).fun_inv (by simp only [zero_mul];positivity)).congr_deriv ?_
 --> ⊢ -((1 * (0 + 2 * (y x).ofLp k) + 0 * 1) / (2 * √(‖y x‖ ^ 2 + 0 * (0 + 2 * (y x).ofLp k) + a ^ 2))) / √(‖y x‖ ^ 2 + 0 * (0 + 2 * (y x).ofLp k) + a ^ 2) ^ 2 = -(y x).ofLp k * (√(‖y x‖ ^ 2 + a ^ 2))⁻¹ ^ 3
 simp;/-> ⊢ -(2 * (y x).ofLp k / (2 * √(‖y x‖ ^ 2 + a ^ 2))) / √(‖y x‖ ^ 2 + a ^ 2) ^ 2 = -((y x).ofLp k * (√(‖y x‖ ^ 2 + a ^ 2) ^ 3)⁻¹) -/ field_simp
lemma dg0 (ha:0<a) {i} (h:i≠j) (c k x):D j k (fun x=>G a (x i-c)) x=0 := by
 apply (Dl ((Yc i c).gg ha) j k x).unique
 --> ⊢ HasDerivAt (fun t => G a ((x + t • ee j k) i - c)) 0 0
 simpa [ee,h] using hasDerivAt_const (0:ℝ) (G a (x i-c))
structure I (f:X→ℝ) (r:ℝ):Prop where
 i:Integrable f
 e:∫ x,f x=r
lemma II (h:Integrable f):I f (∫ x,f x) := ⟨h,rfl⟩
lemma I.add {r s} (h:I f r) (i:I g s):I (fun x=>f x+g x) (r+s) := ⟨h.i.add i.i,by rw [integral_add h.i i.i,h.e,i.e]⟩
lemma I.m {r} (h:I f r) (c:ℝ):I (fun x=>c*f x) (c*r) := ⟨h.i.const_mul c,by rw [integral_const_mul,h.e]⟩
lemma IS {f:Fin 3→X→ℝ} {r:Fin 3→ℝ} (h:∀i,I (f i) (r i)):I (fun x=>∑i,f i x) (∑i,r i) := by
 simpa only [Fin.sum_univ_three] using ((h 0).add (h 1)).add (h 2)
lemma I.le {r s} (h:I f r) (i:I g s) (l:∀x,f x≤g x):r≤ s := h.e ▸ i.e ▸ integral_mono h.i i.i l
lemma I.c {r} (h:I f r) (l:∀x,f x=g x):I g r := funext l ▸ h
structure W (p:X→ℝ):Prop where
 s:Sm p
 c:HasCompactSupport p
lemma W.i (h:W p) (c:Continuous f):Integrable (fun x=>f x*p x) :=
 (c.mul h.s.continuous).integrable_of_hasCompactSupport h.c.mul_left
lemma W.mul (h:W p) (c:Sm f):W (fun x=>f x*p x) := ⟨c.mul h.s,h.c.mul_left⟩
lemma W.m (h:W p) (c:Sm f):I (fun x=>f x*p x^2) (mean f p) :=
 II (by simpa only [sq] using (h.mul h.s).i c.continuous)
def K (j:Fin 3) (w p:X→ℝ) := ∑k,∫ x,w x*D j k p x*D j k p x
lemma W.kk (h:W p) (c:Sm w) (j):I (fun x=>∑k,w x*D j k p x*D j k p x) (K j w p) :=
 IS fun k=>II (((c.continuous.mul (Dc h.s j k)).mul (Dc h.s j k)).integrable_of_hasCompactSupport (h.c.fderiv_apply ℝ (ee j k)).mul_left)
lemma W.z (h:W p) (j k):I (D j k p) 0 := by
 have i:Integrable (D j k p):=(Dc h.s j k).integrable_of_hasCompactSupport (h.c.fderiv_apply ℝ _)
 refine ⟨i,?_⟩
 --> ⊢ ∫ (x : X), D j k p x = 0
 have:=integral_mul_fderiv_eq_neg_fderiv_mul_of_integrable (μ:=volume) (f:=fun _:X=>(1:ℝ)) (g:=p) (v:=ee j k) (by simp) (i.const_mul 1) (h.i continuous_const) (by intros;fun_prop) (fun x _=>h.s.differentiable (by simp) x)
 --> this : ∫ (x : X), 1 * (fderiv ℝ p x) (ee j k) = -∫ (x : X), (fderiv ℝ (fun x => 1) x) (ee j k) * p x
 simpa [D] using this
macro "s3":tactic=>`(tactic|simp only [Fin.sum_univ_three])
lemma fat {F:ℝ→X→ℝ} {C} (m:Measurable f) (z:∀x,0≤f x) (z':∀b x,0≤F b x)
 (h:∀b>0,Integrable (F b) ∧ ∫ x,F b x≤C) (l:∀x,f x=0 ∨ (ContinuousAt (F · x) 0 ∧ F 0 x=f x)):Integrable f ∧ ∫ x,f x≤C := by
 have H (n:ℕ):=h (1/(n+1)) (by positivity)
 --> H : ∀ (n : ℕ), Integrable (F (1 / (↑n + 1))) volume ∧ ∫ (x : X), F (1 / (↑n + 1)) x ≤ C
 have b:∫⁻ x,ENNReal.ofReal (f x)≤ENNReal.ofReal C := by
  refine le_trans (lintegral_mono fun x=>?_) ((lintegral_liminf_le' (u:=Filter.atTop) fun n=>(H n).1.aemeasurable.ennreal_ofReal).trans ?_)
  --> x : X
  --> ⊢ ENNReal.ofReal (f x) ≤ Filter.liminf (fun i => ENNReal.ofReal (F (1 / (↑i + 1)) x)) Filter.atTop
  · rcases l x with e|⟨c,e⟩
    --> e : f x = 0
    · simp [e]
    --> c : ContinuousAt (fun x_1 => F x_1 x) 0;  e : F 0 x = f x
    · rw [←e];/-> ⊢ ENNReal.ofReal (F 0 x) ≤ Filter.liminf (fun i => ENNReal.ofReal (F (1 / (↑i + 1)) x)) Filter.atTop -/ exact (ENNReal.tendsto_ofReal (c.tendsto.comp tendsto_one_div_add_atTop_nhds_zero_nat)).liminf_eq.ge
  --> ⊢ Filter.liminf (fun i => ∫⁻ (a : X), ENNReal.ofReal (F (1 / (↑i + 1)) a) ∂volume) Filter.atTop ≤ ENNReal.ofReal C
  · refine Filter.liminf_le_of_frequently_le' (.of_forall fun n=>?_)
    --> n : ℕ  ⊢ ∫⁻ (a : X), ENNReal.ofReal (F (1 / (↑n + 1)) a) ∂volume ≤ ENNReal.ofReal C
    rw [←ofReal_integral_eq_lintegral_ofReal (H n).1 (.of_forall (z' _))]
    --> ⊢ ENNReal.ofReal (∫ (x : X), F (1 / (↑n + 1)) x ∂volume) ≤ ENNReal.ofReal C
    exact ENNReal.ofReal_le_ofReal (H n).2
 have i:Integrable f:=⟨m.aestronglyMeasurable,(hasFiniteIntegral_iff_ofReal (.of_forall z)).2 (b.trans_lt ENNReal.ofReal_lt_top)⟩
 rw [←ofReal_integral_eq_lintegral_ofReal i (.of_forall z)] at b
 --> b : ENNReal.ofReal (∫ (x : X), f x) ≤ ENNReal.ofReal C
 exact ⟨i,(ENNReal.ofReal_le_ofReal_iff ((integral_nonneg (z' _)).trans (H 0).2)).1 b⟩
lemma hardy (h:W p) (u:Y j y) (s:Sm w) (z:∀x,0≤w x) (m t:ℝ) (m0:0< m) (t0:0<t)
 (d:∀x,(m-2)*w x≤∑k,y x k*D j k w x):
 Integrable (fun x=>w x*‖y x‖⁻¹*p x^2) ∧ ∫ x,w x*‖y x‖⁻¹*p x^2≤(K j w p+t^2*mean w p)/(m*t) := by
 apply fat (F:=fun b x=>w x*G b (y x)*p x^2)
 --> ⊢ Measurable fun x => w x * ‖y x‖⁻¹ * p x ^ 2
 · exact (s.continuous.measurable.mul u.s.continuous.measurable.norm.inv).mul (h.s.continuous.measurable.pow_const 2)
 --> ⊢ ∀ (x : X), 0 ≤ w x * ‖y x‖⁻¹ * p x ^ 2
 · intro x;have:=z x;/-> x : X;  this : 0 ≤ w x -/ positivity
 --> ⊢ ∀ (b : ℝ) (x : X), 0 ≤ w x * G b (y x) * p x ^ 2
 · intro b x;have:=z x;have:=G0 b (y x);/-> b : ℝ;  x : X;  this✝ : 0 ≤ w x;  this : 0 ≤ G b (y x) -/ positivity
 --> ⊢ ∀ b > 0, Integrable (fun x => w x * G b (y x) * p x ^ 2) volume ∧ ∫ (x : X), w x * G b (y x) * p x ^ 2 ≤ …
 · intro b hb
   --> b : ℝ;  hb : b > 0
   have q:=s.mul (u.gg hb)
   --> q : ContDiff ℝ ↑⊤ fun x => w x * G b (y x)
   refine ⟨(h.m q).i,?_⟩
   --> ⊢ ∫ (x : X), w x * G b (y x) * p x ^ 2 ≤ (K j w p + t ^ 2 * mean w p) / (m * t)
   have:=((h.m q).m (m*t)).le (((h.kk s j).add ((h.m s).m (t^2))).add ((IS fun k=>((h.mul h.s).mul (q.mul (u.c k))).z j k).m t)) (fun x=>by
    --> x : X
    --> ⊢ m * t * (w x * G b (y x) * p x ^ 2) ≤ ∑ k, w x * D j k p x * D j k p x + t ^ 2 * (w x * p x ^ 2) + t * ∑ i, D j i (fun x => w x * G b (y x) * (y x).ofLp i * (p x * p x)) x
    simp only [Dm (q.mul (u.c _)) (h.s.mul h.s),Dm q (u.c _),Dm s (u.gg hb),Dm h.s h.s,u.d,u.dg hb]
    --> ⊢ m * t * (w x * G b (y x) * p x ^ 2) ≤ … + t * ∑ x_1, (((D j x_1 w x * G b (y x) + w x * (-(y x).ofLp x_1 * G b (y x) ^ 3)) * (y x).ofLp x_1 + w x * G b (y x) * 1) * (p x * p x) + w x * G b (y x) * (y x).ofLp x_1 * (D j x_1 p x * p x + p x * D j x_1 p x))
    have z:=z x
    --> z : 0 ≤ w x
    have g:=G0 b (y x)
    --> g : 0 ≤ G b (y x)
    have A (k):=mul_nonneg z (sq_nonneg (D j k p x+t*G b (y x)*y x k*p x))
    --> A : ∀ (k : Fin 3), 0 ≤ w x * (D j k p x + t * G b (y x) * (y x).ofLp k * p x) ^ 2
    have B:=mul_le_mul_of_nonneg_left (d x) (show 0≤t*G b (y x)*p x^2 by positivity)
    --> B : t * G b (y x) * p x ^ 2 * ((m - 2) * w x) ≤ t * G b (y x) * p x ^ 2 * ∑ k, (y x).ofLp k * D j k w x
    have C:0≤w x*p x^2*(t^2+t*G b (y x))*G b (y x)^2*b^2:=by positivity
    simp only [Fin.sum_univ_three] at B ⊢
    --> B : … ≤ t * G b (y x) * p x ^ 2 * ((y x).ofLp 0 * D j 0 w x + (y x).ofLp 1 * D j 1 w x + (y x).ofLp 2 * D j 2 w x)
    --> ⊢ (long)
    linear_combination A 0+A 1+A 2+B+C+w x*p x^2*(t^2+t*G b (y x))*G1 hb (y x))
   --> this : m * t * mean (fun x => w x * G b (y x)) p ≤ K j w p + t ^ 2 * mean w p + t * ∑ i, 0
   rw [le_div_iff₀' (by positivity)];/-> ⊢ m * t * ∫ (x : X), w x * G b (y x) * p x ^ 2 ≤ K j w p + t ^ 2 * mean w p -/ simpa [mean] using this
 --> ⊢ ∀ (x : X), w x * ‖y x‖⁻¹ * p x ^ 2 = 0 ∨ ContinuousAt (fun x_1 => w x * G x_1 (y x) * p x ^ 2) 0 ∧ w x * G 0 (y x) * p x ^ 2 = w x * ‖y x‖⁻¹ * p x ^ 2
 · intro x
   --> x : X
   by_cases e:‖y x‖=0
   --> e : ‖y x‖ = 0
   · simp [e]
   --> e : ¬‖y x‖ = 0
   · refine .inr ⟨?_,by simp [G]⟩
     --> ⊢ ContinuousAt (fun x_1 => w x * G x_1 (y x) * p x ^ 2) 0
     unfold G;/-> ⊢ ContinuousAt (fun x_1 => w x * (√(‖y x‖ ^ 2 + x_1 ^ 2))⁻¹ * p x ^ 2) 0 -/ fun_prop (disch:=positivity)
abbrev o:X→ℝ:=fun _=>1
lemma so:Sm o:=contDiff_const
lemma h1 (h:W p) (u:Y j y) (t:ℝ) (t0:0<t):Integrable (fun x=>1*‖y x‖⁻¹*p x^2) ∧ ∫ x,1*‖y x‖⁻¹*p x^2≤(K j o p+t^2*mean o p)/(2*t) :=
 hardy h u so (by simp) 2 t (by simp) t0 (by unfold o;/-> ⊢ ∀ (x : X), (2 - 2) * 1 ≤ ∑ k, (y x).ofLp k * D j k (fun x => 1) x -/ simp [D])
def cS:Space:=!₂[0,0,-0.237]
def cB:Space:=!₂[0,0,0.663]
def A (x:X):ℝ:=∑i,(14*‖x i-cS‖⁻¹+5*‖x i-cB‖⁻¹)
def R (x:X):ℝ:=‖x 1-x 0‖⁻¹+‖x 2-x 0‖⁻¹+‖x 2-x 1‖⁻¹
lemma A0 (x):0≤A x:=by unfold A;/-> ⊢ 0 ≤ ∑ i, (14 * ‖x i - cS‖⁻¹ + 5 * ‖x i - cB‖⁻¹) -/ positivity
lemma R0 (x):0≤R x:=by unfold R;positivity
abbrev S:=molecule 3 2 nuclei
def E:=S.groundEnergy-nuclearRepulsion nuclei
def T (p:X→ℝ):=∑j,K j o p
lemma K0 (j p):0≤K j o p:=Finset.sum_nonneg fun _ _=>integral_nonneg fun x=>by simp [mul_self_nonneg]
lemma W.aa (h:W p):I (fun x=>A x*p x^2) (mean A p) ∧ mean A p≤T p/4+1083*mean o p := by
 have H (j c):=h1 h (Yc j c) 38 (by simp)
 --> H : ∀ (j : Fin 3) (c : Space), Integrable (fun x => 1 * ‖x j - c‖⁻¹ * p x ^ 2) volume ∧ ∫ (x : X), 1 * ‖x j - c‖⁻¹ * p x ^ 2 ≤ (K j o p + 38 ^ 2 * mean o p) / (2 * 38)
 have i:=(IS fun j=>((II (H j cS).1).m 14).add ((II (H j cB).1).m 5)).c (g:=fun x=>A x*p x^2) (fun x=>by unfold A;s3;/-> x : X  ⊢ 14 * (1 * ‖x 0 - cS‖⁻¹ * p x ^ 2) + 5 * (1 * ‖x 0 - cB‖⁻¹ * p x ^ 2) + (14 * (1 * ‖x 1 - cS‖⁻¹ * p x ^ 2) + 5 * (1 * ‖x 1 - cB‖⁻¹ * p x ^ 2)) + (14 * (1 * ‖x 2 - cS‖⁻¹ * p x ^ 2) + 5 * (1 * ‖x 2 - cB‖⁻¹ * p x ^ 2)) = (14 * ‖x 0 - cS‖⁻¹ + 5 * ‖x 0 - cB‖⁻¹ + (14 * ‖x 1 - cS‖⁻¹ + 5 * ‖x 1 - cB‖⁻¹) + (14 * ‖x 2 - cS‖⁻¹ + 5 * ‖x 2 - cB‖⁻¹)) * p x ^ 2 -/ ring)
 --> i : I (fun x => A x * p x ^ 2) (∑ i, ((14 * ∫ (x : X), 1 * ‖x i - cS‖⁻¹ * p x ^ 2) + 5 * ∫ (x : X), 1 * ‖x i - cB‖⁻¹ * p x ^ 2))
 refine ⟨II i.i,?_⟩
 --> ⊢ mean A p ≤ T p / 4 + 1083 * mean o p
 rw [mean,i.e,T];s3
 --> ⊢ ((14 * ∫ (x : X), 1 * ‖x 0 - cS‖⁻¹ * p x ^ 2) + 5 * ∫ (x : X), 1 * ‖x 0 - cB‖⁻¹ * p x ^ 2) + ((14 * ∫ (x : X), 1 * ‖x 1 - cS‖⁻¹ * p x ^ 2) + 5 * ∫ (x : X), 1 * ‖x 1 - cB‖⁻¹ * p x ^ 2) + ((14 * ∫ (x : X), 1 * ‖x 2 - cS‖⁻¹ * p x ^ 2) + 5 * ∫ (x : X), 1 * ‖x 2 - cB‖⁻¹ * p x ^ 2) ≤ (K 0 o p + K 1 o p + K 2 o p) / 4 + 1083 * mean o p
 linarith [(H 0 cS).2,(H 1 cS).2,(H 2 cS).2,(H 0 cB).2,(H 1 cB).2,(H 2 cB).2]
lemma W.r (h:W p):I (fun x=>R x*p x^2) (mean R p) := by
 have H (j i:Fin 3) (n:i≠j):=II (h1 h (j:=j) (y:=fun x=>x j-x i) ⟨by fun_prop,by intros;simp [ee,n];abel⟩ 1 one_pos).1
 --> H : ∀ (j i : Fin 3), i ≠ j → I (fun x => 1 * ‖x j - x i‖⁻¹ * p x ^ 2) (∫ (x : X), 1 * ‖x j - x i‖⁻¹ * p x ^ 2)
 exact II ((((H 1 0 (by decide)).add (H 2 0 (by decide))).add (H 2 1 (by decide))).c fun x=>by unfold R;ring).i
lemma W.en (h:W p):S.energy p=1/2*T p+mean R p+ -1*mean A p+nuclearRepulsion nuclei*mean o p := by
 refine ((((((IS (h.kk so)).m (1/2)).add h.r).add (h.aa.1.m (-1))).add ((h.m so).m _)).c fun x=>?_).e
 --> x : X
 --> ⊢ 1 / 2 * ∑ i, ∑ k, o x * D i k p x * D i k p x + R x * p x ^ 2 + -1 * (A x * p x ^ 2) + nuclearRepulsion nuclei * (o x * p x ^ 2) = kinetic S.mass p x + S.potential x * p x ^ 2
 have e:coulomb nuclei x=R x-A x:=by
  simp [coulomb,nuclei,R,A,cS,cB,Fin.sum_univ_three,show Finset.Iio (0:Fin 3)=∅ by decide,show Finset.Iio (1:Fin 3)={0} by decide,show Finset.Iio (2:Fin 3)={0,1} by decide,div_eq_mul_inv]
  --> ⊢ ‖x 1 - x 0‖⁻¹ + (‖x 2 - x 0‖⁻¹ + ‖x 2 - x 1‖⁻¹) = ‖x 1 - x 0‖⁻¹ + ‖x 2 - x 0‖⁻¹ + ‖x 2 - x 1‖⁻¹
  try ring
 simp only [S,molecule,e,kinetic,D,ee,o];s3;ring
lemma sw (h:S.IsState p):W p:=⟨h.1,h.2.1⟩
lemma s1 (h:S.IsState p):mean o p=1:=by simpa [mean] using h.2.2.2
lemma m0 (h:∀x,0≤f x) (p):0≤ mean f p:=integral_nonneg fun x=>mul_nonneg (h x) (sq_nonneg _)
lemma T0 (p):0≤T p:=Finset.sum_nonneg fun _ _=>K0 _ _
lemma gle (h:S.IsState p):S.groundEnergy≤S.energy p := by
 refine csInf_le ⟨nuclearRepulsion nuclei-1083,?_⟩ ⟨p,h,rfl⟩
 --> ⊢ nuclearRepulsion nuclei - 1083 ∈ lowerBounds (S.energy '' {ψ | S.IsState ψ})
 rintro _ ⟨q,h,rfl⟩
 --> q : (Fin 3 → Space) → ℝ;  h : q ∈ {ψ | S.IsState ψ}  ⊢ nuclearRepulsion nuclei - 1083 ≤ S.energy q
 have:=(sw h).aa.2
 --> this : mean A q ≤ T q / 4 + 1083 * mean o q
 rw [(sw h).en];rw [s1 h] at *
 --> this : mean A q ≤ T q / 4 + 1083 * 1
 --> ⊢ nuclearRepulsion nuclei - 1083 ≤ 1 / 2 * T q + mean R q + -1 * mean A q + nuclearRepulsion nuclei * 1
 linarith [T0 q,m0 R0 q]
lemma var (h:W p) (l:Pauli 2 p):E*mean o p≤T p/2+mean R p-mean A p := by
 rcases (m0 (f:=o) (by simp) p).eq_or_lt with e|e
 --> e : 0 = mean o p
 · have:=h.aa.2
   --> this : mean A p ≤ T p / 4 + 1083 * mean o p
   rw [←e] at this ⊢;/-> this : mean A p ≤ T p / 4 + 1083 * 0  ⊢ E * 0 ≤ T p / 2 + mean R p - mean A p -/ linarith [T0 p,m0 R0 p]
 --> e : 0 < mean o p
 obtain ⟨c,hc⟩:∃c:ℝ,c^2*mean o p=1:=⟨(√(mean o p))⁻¹,by rw [inv_pow,Real.sq_sqrt e.le];/-> ⊢ (mean o p)⁻¹ * mean o p = 1 -/ field_simp⟩
 have q:=h.mul (f:=fun _=>c) contDiff_const
 --> q : W fun x => c * p x
 have M (f):mean f (fun x=>c*p x)=c^2*mean f p:=by
  unfold mean;rw [←integral_const_mul];congr 1;ext x;/-> x : Fin 3 → Space  ⊢ f x * (fun x => c * p x) x ^ 2 = c ^ 2 * (f x * p x ^ 2) -/ ring
 have t:T (fun x=>c*p x)≤c^2*T p:=(IS (q.kk so)).le ((IS (h.kk so)).m _) fun x=>by
  --> x : X
  --> ⊢ ∑ i, ∑ k, o x * D i k (fun x => c * p x) x * D i k (fun x => c * p x) x ≤ c ^ 2 * ∑ i, ∑ k, o x * D i k p x * D i k p x
  simp only [Dm contDiff_const h.s];simp [D,o,Fin.sum_univ_three];linarith
 have:=gle ⟨q.s,q.c,fun i j a b x=>by simp [l i j a b x],by simpa [mean] using (M o).trans hc⟩
 --> this : S.groundEnergy ≤ S.energy fun x => c * p x
 rw [q.en,M,M,M,hc] at this
 --> this : S.groundEnergy ≤ (1 / 2 * T fun x => c * p x) + c ^ 2 * mean R p + -1 * (c ^ 2 * mean A p) + nuclearRepulsion nuclei * 1
 have b:E≤c^2*(T p/2+mean R p-mean A p):=by unfold E;/-> ⊢ S.groundEnergy - nuclearRepulsion nuclei ≤ c ^ 2 * (T p / 2 + mean R p - mean A p) -/ linarith
 linear_combination mean o p*b+(T p/2+mean R p-mean A p)*hc
lemma sc (h:S.IsState p) (c:ℝ) (c0:0<c):E≤c^2*T p/2+c*mean R p:=by
  have q:W (fun x=>p (c•x)):=⟨h.1.comp (by fun_prop),h.2.1.comp_smul c0.ne'⟩
  obtain ⟨v,v0,V⟩:∃v:ℝ,0<v ∧ ∀f:X→ℝ,∫ x,f (c•x)=v*∫ x,f x:=⟨_,by positivity,fun f=>Measure.integral_comp_smul volume f c⟩
  have d (j k x):D j k (fun x=>p (c•x)) x=c*D j k p (c•x):=by simp [D,fderiv_comp_smul]
  have t:T (fun x=>p (c•x))=c^2*(v*T p):=by
   simp only [T,K,Finset.mul_sum,d];congr 1;ext j;congr 1;ext k
   --> j k : Fin 3
   --> ⊢ ∫ (x : X), o x * (c * D j k p (c • x)) * (c * D j k p (c • x)) = c ^ 2 * (v * ∫ (x : X), o x * D j k p x * D j k p x)
   rw [←V,←integral_const_mul];congr 1;ext x;simp only [o];/-> x : X  ⊢ 1 * (c * D j k p (c • x)) * (c * D j k p (c • x)) = c ^ 2 * (1 * D j k p (c • x) * D j k p (c • x)) -/ ring
  have r:mean R (fun x=>p (c•x))=c*(v*mean R p):=by
   unfold mean;rw [←V,←integral_const_mul];congr 1;ext x
   --> x : Fin 3 → Space  ⊢ R x * (fun x => p (c • x)) x ^ 2 = c * (R (c • x) * p (c • x) ^ 2)
   simp only [R,Pi.smul_apply,←smul_sub,norm_smul,Real.norm_of_nonneg c0.le,mul_inv,←mul_add,←mul_assoc,mul_inv_cancel₀ c0.ne',one_mul]
  have n:mean o (fun x=>p (c•x))=v*mean o p:=V fun x=>1*p x^2
  have:=var q fun i j a b x=>h.2.2.1 i j a b (c•x)
  --> this : (E * mean o fun x => p (c • x)) ≤ ((T fun x => p (c • x)) / 2 + mean R fun x => p (c • x)) - mean A fun x => p (c • x)
  rw [t,r,n,s1 h] at this
  --> this : E * (v * 1) ≤ c ^ 2 * (v * T p) / 2 + c * (v * mean R p) - mean A fun x => p (c • x)
  apply le_of_mul_le_mul_left _ v0
  --> ⊢ v * E ≤ v * (c ^ 2 * T p / 2 + c * mean R p)
  linarith [m0 A0 fun x=>p (c•x)]
lemma E0 (h:S.IsState p):E≤0 := by
 have H:=sc h
 --> H : ∀ (c : ℝ), 0 < c → E ≤ c ^ 2 * T p / 2 + c * mean R p
 have c:Continuous fun c:ℝ=>c^2*T p/2+c*mean R p:=by fun_prop
 simpa using ge_of_tendsto (c.continuousWithinAt (s:=Set.Ioi 0) (x:=0)).tendsto (eventually_nhdsWithin_of_forall H)
lemma Gr (ha:0<a) (v):G a v*‖v‖≤1:=by
 have:=G1 ha v
 --> this : G a v ^ 2 * (v.ofLp 0 ^ 2 + v.ofLp 1 ^ 2 + v.ofLp 2 ^ 2 + a ^ 2) = 1
 rw [←ns] at this
 --> this : G a v ^ 2 * (‖v‖ ^ 2 + a ^ 2) = 1
 nlinarith [sq_nonneg (G a v*a),sq_nonneg (G a v*‖v‖-1)]
def sp (a:ℝ) (i:Fin 3) (x:X):=spike a ‖x i-cB‖
lemma spe (a i):sp a i=fun x=>3*a^2/4/Real.pi*G a (x i-cB)^5:=by ext x;unfold sp spike G;/-> x : X  ⊢ 3 * a ^ 2 / (4 * Real.pi * √(‖x i - cB‖ ^ 2 + a ^ 2) ^ 5) = 3 * a ^ 2 / 4 / Real.pi * (√(‖x i - cB‖ ^ 2 + a ^ 2))⁻¹ ^ 5 -/ ring
lemma sps (ha:0<a) (i):Sm (sp a i):=by rw [spe];/-> ⊢ Sm fun x => 3 * a ^ 2 / 4 / Real.pi * G a (x i - cB) ^ 5 -/ exact contDiff_const.mul (((Yc i cB).gg ha).pow 5)
def cr (g p:X→ℝ) (x:X):=(∑j,∑k,(g x*D j k p x+D j k g x*p x)*D j k p x)/2-g x*A x*p x^2
lemma core (h:W p) (ha:0<a) (i):∃f r,I f r ∧ (∀x,f x≤cr (fun x=>G a (x i-cB)) p x) ∧
 Real.pi*mean (sp a i) p-427*mean (fun x=>G a (x i-cB)) p-0.39*K i o p-156*mean o p≤r := by
 have u:=Yc i cB
 --> u : Y i fun x => x i - cB
 have s:=u.gg ha
 --> s : Sm fun x => G a (x i - cB)
 have H (j):∃f r,I f r ∧ (∀x,f x≤(∑k,(G a (x i-cB)*D j k p x+D j k (fun x=>G a (x i-cB)) x*p x)*D j k p x)/2-G a (x i-cB)*(14*‖x j-cS‖⁻¹+5*‖x j-cB‖⁻¹)*p x^2) ∧
  (if i=j then Real.pi*mean (sp a i) p+114.5*mean (fun x=>G a (x i-cB)) p-0.39*K i o p-156*mean o p else 0)-180.5*mean (fun x=>G a (x i-cB)) p≤r:=by
  split_ifs with e
  --> e : i = j  ⊢ ∃ f r, I f r ∧ … ∧ … - … ≤ r
  · subst e
    --> ⊢ ∃ f r, I f r ∧ (∀ (x : X), f x ≤ (∑ k, (G a (x i - cB) * D i k p x + D i k (fun x => G a (x i - cB)) x * p x) * D i k p x) / 2 - G a (x i - cB) * (14 * ‖x i - cS‖⁻¹ + 5 * ‖x i - cB‖⁻¹) * p x ^ 2) ∧ …
    have b:=hardy h u s (fun _=>G0 _ _) 1 10 one_pos (by simp) (fun x=>by
     --> x : X  ⊢ (1 - 2) * G a (x i - cB) ≤ ∑ k, (x i - cB).ofLp k * D i k (fun x => G a (x i - cB)) x
     simp only [u.dg ha];s3
     --> ⊢ (1 - 2) * G a (x i - cB) ≤ (x i - cB).ofLp 0 * (-(x i - cB).ofLp 0 * G a (x i - cB) ^ 3) + (x i - cB).ofLp 1 * (-(x i - cB).ofLp 1 * G a (x i - cB) ^ 3) + (x i - cB).ofLp 2 * (-(x i - cB).ofLp 2 * G a (x i - cB) ^ 3)
     linear_combination G a (x i-cB)*G1 ha (x i-cB)+mul_nonneg (G0 a (x i-cB)) (sq_nonneg (a*G a (x i-cB))))
    --> b : Integrable (fun x => G a (x i - cB) * ‖x i - cB‖⁻¹ * p x ^ 2) volume ∧ ∫ (x : X), G a (x i - cB) * ‖x i - cB‖⁻¹ * p x ^ 2 ≤ (K i (fun x => G a (x i - cB)) p + 10 ^ 2 * mean (fun x => G a (x i - cB)) p) / (1 * 10)
    have c:=h1 h (Yc i cS) 20 (by simp)
    --> c : Integrable (fun x => 1 * ‖x i - cS‖⁻¹ * p x ^ 2) volume ∧ ∫ (x : X), 1 * ‖x i - cS‖⁻¹ * p x ^ 2 ≤ (K i o p + 20 ^ 2 * mean o p) / (2 * 20)
    have q:=(s.mul s).mul s
    --> q : ContDiff ℝ ↑⊤ fun x => G a (x i - cB) * G a (x i - cB) * G a (x i - cB)
    refine ⟨_,_,((((((h.kk s i).m (1/2)).add ((II b.1).m (-5))).add ((II c.1).m (-15.6))).add ((h.m s).m (-16))).add ((h.m (sps ha i)).m Real.pi)).add ((IS fun k=>((h.mul h.s).mul (q.mul (u.c k))).z i k).m (-1/4)),fun x=>?_,by s3;/-> ⊢ … ≤ ((1 / 2 * K i (fun x => G a (x i - cB)) p + -5 * ∫ (x : X), G a (x i - cB) * ‖x i - cB‖⁻¹ * p x ^ 2) + -15.6 * ∫ (x : X), 1 * ‖x i - cS‖⁻¹ * p x ^ 2) + -16 * mean (fun x => G a (x i - cB)) p + Real.pi * mean (sp a i) p + -1 / 4 * (0 + 0 + 0) -/ linarith [b.2,c.2]⟩
    --> x : X
    --> ⊢ 1 / 2 * ∑ k, G a (x i - cB) * D i k p x * D i k p x + -5 * (G a (x i - cB) * ‖x i - cB‖⁻¹ * p x ^ 2) + -15.6 * (1 * ‖x i - cS‖⁻¹ * p x ^ 2) + -16 * (G a (x i - cB) * p x ^ 2) + Real.pi * (sp a i x * p x ^ 2) + -1 / 4 * ∑ i_1, D i i_1 (fun x => G a (x i - cB) * G a (x i - cB) * G a (x i - cB) * (x i - cB).ofLp i_1 * (p x * p x)) x ≤ …
    simp only [Dm (q.mul (u.c _)) (h.s.mul h.s),Dm q (u.c _),Dm (s.mul s) s,Dm s s,Dm h.s h.s,u.d,u.dg ha];s3
    have e:Real.pi*sp a i x=3*a^2/4*G a (x i-cB)^5:=by rw [spe];/-> ⊢ Real.pi * (fun x => 3 * a ^ 2 / 4 / Real.pi * G a (x i - cB) ^ 5) x = 3 * a ^ 2 / 4 * G a (x i - cB) ^ 5 -/ field_simp
    have z:=G0 a (x i-cB)
    --> z : 0 ≤ G a (x i - cB)  ⊢ (long)
    have n:0.9≤‖x i-cS‖+‖x i-cB‖:=by
     have:‖cS-cB‖^2=0.81:=by rw [ns];simp [cS,cB];/-> ⊢ (-0.237 - 0.663) ^ 2 = 0.81 -/ norm_num
     have t:=dist_triangle_left cS cB (x i)
     --> t : dist cS cB ≤ dist (x i) cS + dist (x i) cB
     simp only [dist_eq_norm] at t
     --> t : ‖cS - cB‖ ≤ ‖x i - cS‖ + ‖x i - cB‖
     exact le_trans (by nlinarith only [this,norm_nonneg (cS-cB)]) t
    have t:14*G a (x i-cB)*‖x i-cS‖⁻¹≤15.6*‖x i-cS‖⁻¹+16*G a (x i-cB):=by
     have v:0≤‖x i-cS‖⁻¹:=by positivity
     linarith [mul_le_mul_of_nonneg_left n (mul_nonneg z v),mul_le_mul_of_nonneg_left (Gr ha (x i-cB)) v,mul_le_mul_of_nonneg_left (mul_inv_le_one (a:=‖x i-cS‖)) z]
    linear_combination p x^2*t+p x^2*e+3/4*p x^2*G a (x i-cB)^3*G1 ha (x i-cB)
  --> e : ¬i = j  ⊢ ∃ f r, I f r ∧ … ∧ 0 - … ≤ r
  · have b (c):=hardy h (Yc j c) s (fun _=>G0 _ _) 2 19 (by simp) (by simp) (by simp [dg0 ha e])
    --> b : ∀ (c : Space), Integrable (fun x => G a (x i - cB) * ‖x j - c‖⁻¹ * p x ^ 2) volume ∧ ∫ (x : X), G a (x i - cB) * ‖x j - c‖⁻¹ * p x ^ 2 ≤ (K j (fun x => G a (x i - cB)) p + 19 ^ 2 * mean (fun x => G a (x i - cB)) p) / (2 * 19)
    refine ⟨_,_,(((h.kk s j).m (1/2)).add ((II (b cS).1).m (-14))).add ((II (b cB).1).m (-5)),fun x=>?_,by linarith [(b cS).2,(b cB).2]⟩
    --> x : X
    --> ⊢ 1 / 2 * ∑ k, G a (x i - cB) * D j k p x * D j k p x + -14 * (G a (x i - cB) * ‖x j - cS‖⁻¹ * p x ^ 2) + -5 * (G a (x i - cB) * ‖x j - cB‖⁻¹ * p x ^ 2) ≤ …
    simp only [dg0 ha e];s3;/-> ⊢ 1 / 2 * (G a (x i - cB) * D j 0 p x * D j 0 p x + G a (x i - cB) * D j 1 p x * D j 1 p x + G a (x i - cB) * D j 2 p x * D j 2 p x) + … + … ≤ ((G a (x i - cB) * D j 0 p x + 0 * p x) * D j 0 p x + (G a (x i - cB) * D j 1 p x + 0 * p x) * D j 1 p x + (G a (x i - cB) * D j 2 p x + 0 * p x) * D j 2 p x) / 2 - … -/ linarith
 choose f r b c d using H
 --> f : Fin 3 → X → ℝ;  r : Fin 3 → ℝ;  b : ∀ (j : Fin 3), I (f j) (r j)
 --> c : ∀ (j : Fin 3) (x : X), f j x ≤ (∑ k, (G a (x i - cB) * D j k p x + D j k (fun x => G a (x i - cB)) x * p x) * D j k p x) / 2 - G a (x i - cB) * (14 * ‖x j - cS‖⁻¹ + 5 * ‖x j - cB‖⁻¹) * p x ^ 2
 --> d : ∀ (j : Fin 3), (if i = j then Real.pi * mean (sp a i) p + 114.5 * mean (fun x => G a (x i - cB)) p - 0.39 * K i o p - 156 * mean o p else 0) - 180.5 * mean (fun x => G a (x i - cB)) p ≤ r j
 refine ⟨_,_,IS b,fun x=>?_,le_trans ?_ (Finset.sum_le_sum fun j _=>d j)⟩
 --> x : X  ⊢ ∑ i, f i x ≤ cr (fun x => G a (x i - cB)) p x
 · refine (Finset.sum_le_sum fun j _=>c j x).trans_eq ?_
   --> ⊢ ∑ i_1, ((∑ k, (G a (x i - cB) * D i_1 k p x + D i_1 k (fun x => G a (x i - cB)) x * p x) * D i_1 k p x) / 2 - G a (x i - cB) * (14 * ‖x i_1 - cS‖⁻¹ + 5 * ‖x i_1 - cB‖⁻¹) * p x ^ 2) = cr (fun x => G a (x i - cB)) p x
   unfold cr A;s3;ring
 --> ⊢ … ≤ ∑ i_1, ((if i = i_1 then Real.pi * mean (sp a i) p + 114.5 * mean (fun x => G a (x i - cB)) p - 0.39 * K i o p - 156 * mean o p else 0) - 180.5 * mean (fun x => G a (x i - cB)) p)
 · simp [Finset.sum_sub_distrib];/-> ⊢ Real.pi * mean (sp a i) p ≤ … - 3 * (180.5 * mean (fun x => G a (x i - cB)) p) + 156 * mean o p + 0.39 * K i o p + 427 * mean (fun x => G a (x i - cB)) p -/ linarith
def Near (P:(X→ℝ)→Prop):=∃e>0,∀p,S.IsState p→S.energy p≤S.groundEnergy+e→P p
lemma stat (e0:E≤0) (s:Sm g) (z:∀x,0≤g x) (C:ℝ) (b:∀x,g x^2≤C) (d:∀j k x,D j k g x^2≤C)
 (sy:∀i j:Fin 3,(i.val<2↔j.val<2)→∀x,g (x∘Equiv.swap i j)=g x):
 Near fun p=>T p/2+mean R p-mean A p ≤ E+0.00001 ∧ ∀f r,I f r→(∀x,f x≤cr g p x)→ r ≤ E*mean g p+1 := by
 have C0:0≤C:=(sq_nonneg _).trans (b 0)
 obtain ⟨t,t0,ht⟩:=exists_pos_mul_lt one_pos (C*(5000-E))
 --> t : ℝ;  t0 : 0 < t;  ht : C * (5000 - E) * t < 1
 refine ⟨min t 0.00001,by positivity,fun p hp l=>?_⟩
 --> p : (Fin 3 → Space) → ℝ;  hp : S.IsState p;  l : S.energy p ≤ S.groundEnergy + min t 1e-5
 --> ⊢ (fun p => …) p
 have h:=sw hp
 --> h : W p
 rw [h.en,s1 hp] at l
 --> l : 1 / 2 * T p + mean R p + -1 * mean A p + nuclearRepulsion nuclei * 1 ≤ S.groundEnergy + min t 1e-5
 have l1:T p/2+mean R p-mean A p≤E+t:=by unfold E;/-> ⊢ T p / 2 + mean R p - mean A p ≤ S.groundEnergy - nuclearRepulsion nuclei + t -/ linarith [min_le_left t 0.00001]
 have l2:T p/2+mean R p-mean A p≤E+0.00001:=by unfold E;/-> ⊢ T p / 2 + mean R p - mean A p ≤ S.groundEnergy - nuclearRepulsion nuclei + 1e-5 -/ linarith [min_le_right t 0.00001]
 have r0:=m0 R0 p
 --> r0 : 0 ≤ mean R p
 refine ⟨by linarith,fun f r i c=>?_⟩
 --> f : X → ℝ;  r : ℝ;  i : I f r;  c : ∀ (x : X), f x ≤ cr g p x  ⊢ r ≤ E * mean g p + 1
 have u:Sm fun x=>1-t*g x:=contDiff_const.sub (contDiff_const.mul s)
 have du (j k x):=(Dl u j k x).unique (((Dl s j k x).const_mul t).const_sub 1)
 --> du : ∀ (j k : Fin 3) (x : X), D j k (fun x => 1 - t * g x) x = -(t * D j k g x)
 have q:=h.mul u
 --> q : W fun x => (1 - t * g x) * p x
 have v:=var q fun i j a b x=>by simp [sy i j b,hp.2.2.1 i j a b x]
 --> v : (E * mean o fun x => (1 - t * g x) * p x) ≤ ((T fun x => (1 - t * g x) * p x) / 2 + mean R fun x => (1 - t * g x) * p x) - mean A fun x => (1 - t * g x) * p x
 have Q {p} (h:W p):=((((IS (h.kk so)).m (1/2)).add h.r).add (h.aa.1.m (-1))).add ((h.m so).m (-E))
 --> Q : ∀ {p : X → ℝ}, W p → I (fun x => 1 / 2 * ∑ i, ∑ k, o x * D i k p x * D i k p x + R x * p x ^ 2 + -1 * (A x * p x ^ 2) + -E * (o x * p x ^ 2)) (1 / 2 * ∑ i, K i o p + mean R p + -1 * mean A p + -E * mean o p)
 have:=(Q q).le (((Q h).add ((i.add ((h.m s).m (-E))).m (-2*t))).add ((((IS (h.kk so)).add h.r).add ((h.m so).m (9-E))).m (t^2*C))) (fun x=>by
  --> x : X  ⊢ (long)
  have k (j k):(g x*D j k p x+D j k g x*p x)^2/2≤C*(D j k p x^2+p x^2):=by
   linear_combination D j k p x^2*b x+p x^2*d j k x+sq_nonneg (g x*D j k p x-D j k g x*p x)/2
  have k':=Finset.sum_le_sum (s:=.univ) fun j _=>Finset.sum_le_sum (s:=.univ) fun l _=>k j l
  --> k' : ∑ i, ∑ i_1, (g x * D i i_1 p x + D i i_1 g x * p x) ^ 2 / 2 ≤ ∑ i, ∑ i_1, C * (D i i_1 p x ^ 2 + p x ^ 2)
  --> ⊢ (long)
  have c:=c x
  --> c : f x ≤ cr g p x  ⊢ (long)
  have:=z x;have:=R0 x;have:=A0 x
  --> this✝¹ : 0 ≤ g x;  this✝ : 0 ≤ R x;  this : 0 ≤ A x  ⊢ (long)
  have re:0≤R x-E:=by linarith
  have P:0≤2*t*g x*R x*p x^2+t^2*g x^2*A x*p x^2:=by positivity
  simp only [Dm u h.s,du,o,cr,Fin.sum_univ_three] at k' c ⊢
  linear_combination t^2*k'+2*t*c+P+t^2*(R x-E)*p x^2*b x)
 --> this : ((((1 / 2 * ∑ i, K i o fun x => (1 - t * g x) * p x) + mean R fun x => (1 - t * g x) * p x) + -1 * mean A fun x => (1 - t * g x) * p x) + -E * mean o fun x => (1 - t * g x) * p x) ≤ 1 / 2 * ∑ i, K i o p + mean R p + -1 * mean A p + -E * mean o p + -2 * t * (r + -E * mean g p) + t ^ 2 * C * (∑ i, K i o p + mean R p + (9 - E) * mean o p)
 have aa:=h.aa.2
 --> aa : mean A p ≤ T p / 4 + 1083 * mean o p
 rw [s1 hp] at this aa
 --> this : … ≤ … + -E * 1 + -2 * t * (r + -E * mean g p) + t ^ 2 * C * (∑ i, K i o p + mean R p + (9 - E) * 1)
 --> aa : mean A p ≤ T p / 4 + 1083 * 1
 have B:T p+mean R p+9-E≤5000-E:=by linarith
 apply le_of_mul_le_mul_left _ t0
 --> ⊢ t * r ≤ t * (E * mean g p + 1)
 unfold T at B v l1
 --> l1 : (∑ j, K j o p) / 2 + mean R p - mean A p ≤ E + t
 --> v : … ≤ ((∑ j, K j o fun x => (1 - t * g x) * p x) / 2 + mean R fun x => (1 - t * g x) * p x) - mean A fun x => (1 - t * g x) * p x
 --> B : ∑ j, K j o p + mean R p + 9 - E ≤ 5000 - E
 linear_combination (this+v+l1+t^2*C*B+t*ht.le)/2
lemma Gb (ha:0<a) (v):G a v≤a⁻¹:=inv_anti₀ ha (Real.le_sqrt_of_sq_le (by nlinarith [sq_nonneg ‖v‖]))
lemma bd (ha:0<a):∃C:ℝ,(∀v,G a v^2≤C) ∧ ∀i j k x,D j k (fun x=>G a (x i-cB)) x^2≤C:=by
 refine ⟨max (a⁻¹^2) (a⁻¹^4),fun v=>le_max_of_le_left (pow_le_pow_left₀ (G0 _ _) (Gb ha v) 2),fun i j k x=>le_max_of_le_right ?_⟩
 --> i j k : Fin 3;  x : X  ⊢ D j k (fun x => G a (x i - cB)) x ^ 2 ≤ a⁻¹ ^ 4
 by_cases e:i=j
 --> e : i = j
 · subst e;rw [(Yc i cB).dg ha];generalize x i-cB=v
   --> v : Space  ⊢ (-v.ofLp k * G a v ^ 3) ^ 2 ≤ a⁻¹ ^ 4
   have:v k^2≤v 0^2+v 1^2+v 2^2+a^2:=by fin_cases k <;> simp <;> nlinarith [sq_nonneg (v 0),sq_nonneg (v 1),sq_nonneg (v 2)]
   linear_combination G a v^6*this+G a v^4*G1 ha v+pow_le_pow_left₀ (G0 _ _) (Gb ha v) 4
 --> e : ¬i = j
 · rw [dg0 ha e,zero_pow (by simp)];/-> ⊢ 0 ≤ a⁻¹ ^ 4 -/ positivity
lemma hs (h:S.IsState p) (j c):(∫ x,1*‖x j-c‖⁻¹*p x^2)^2≤K j o p:=by
 rcases (show 0≤∫ x:X,1*‖x j-c‖⁻¹*p x^2 by positivity).eq_or_lt with e|e
 --> e : 0 = ∫ (x : X), 1 * ‖x j - c‖⁻¹ * p x ^ 2
 · rw [←e];/-> ⊢ 0 ^ 2 ≤ K j o p -/ simpa using K0 j p
 --> e : 0 < ∫ (x : X), 1 * ‖x j - c‖⁻¹ * p x ^ 2
 have:=(h1 (sw h) (Yc j c) _ e).2
 --> this : ∫ (x : X), 1 * ‖x j - c‖⁻¹ * p x ^ 2 ≤ (K j o p + (∫ (x : X), 1 * ‖x j - c‖⁻¹ * p x ^ 2) ^ 2 * mean o p) / (2 * ∫ (x : X), 1 * ‖x j - c‖⁻¹ * p x ^ 2)
 rw [s1 h,le_div_iff₀ (by positivity)] at this;/-> this : … * … ≤ K j o p + (∫ (x : X), 1 * ‖x j - c‖⁻¹ * p x ^ 2) ^ 2 * 1 -/ linarith
lemma gs (h:S.IsState p) (ha:0<a) (j):mean (fun x=>G a (x j-cB)) p≤√(K j o p):=by
 refine le_trans (integral_mono_ae ((sw h).m ((Yc j cB).gg ha)).i (h1 (sw h) (Yc j cB) 1 one_pos).1 ?_) (Real.le_sqrt_of_sq_le (hs h j cB))
 --> ⊢ (fun x => (fun x => G a (x j - cB)) x * p x ^ 2) ≤ᵐ[volume] fun x => 1 * ‖x j - cB‖⁻¹ * p x ^ 2
 filter_upwards [show ∀ᵐ x:X,x j≠cB from Measure.ae_eval_ne (fun _:Fin 3=>(volume:Measure Space)) j cB] with x e
 --> x : Fin 3 → Space;  e : x j ≠ cB  ⊢ G a (x j - cB) * p x ^ 2 ≤ 1 * ‖x j - cB‖⁻¹ * p x ^ 2
 have:=norm_pos_iff.2 (sub_ne_zero.2 e)
 --> this : 0 < ‖x j - cB‖
 exact mul_le_mul_of_nonneg_right ((le_div_iff₀ this).2 (Gr ha _)) (sq_nonneg _)
lemma As (h:S.IsState p):mean A p≤19*∑j,√(K j o p):=by
 have H (j c):=II (h1 (sw h) (Yc j c) 1 one_pos).1
 --> H : ∀ (j : Fin 3) (c : Space), I (fun x => 1 * ‖x j - c‖⁻¹ * p x ^ 2) (∫ (x : X), 1 * ‖x j - c‖⁻¹ * p x ^ 2)
 refine ((sw h).aa.1.le (IS fun j=>((H j cS).m 14).add ((H j cB).m 5)) fun x=>by unfold A;s3;linarith).trans ?_
 --> ⊢ ∑ i, ((14 * ∫ (x : X), 1 * ‖x i - cS‖⁻¹ * p x ^ 2) + 5 * ∫ (x : X), 1 * ‖x i - cB‖⁻¹ * p x ^ 2) ≤ 19 * ∑ j, √(K j o p)
 rw [Finset.mul_sum];refine Finset.sum_le_sum fun j _=>?_
 --> j : Fin 3;  x✝ : j ∈ Finset.univ
 --> ⊢ (14 * ∫ (x : X), 1 * ‖x j - cS‖⁻¹ * p x ^ 2) + 5 * ∫ (x : X), 1 * ‖x j - cB‖⁻¹ * p x ^ 2 ≤ 19 * √(K j o p)
 linarith [Real.le_sqrt_of_sq_le (hs h j cB),Real.le_sqrt_of_sq_le (hs h j cS)]

lemma Da (h:Sm f) (i:Sm g) (x):D j k (fun x=>f x+g x) x=D j k f x+D j k g x:=
 (Dl (h.add i) j k x).unique ((Dl h j k x).add (Dl i j k x))

def B (x:X):ℝ:=∑i,14*‖x i-cS‖⁻¹
lemma AB (h:W p):mean A p=mean B p+5*∑j,∫ x,1*‖x j-cB‖⁻¹*p x^2:=by
 have H (j c):=II (h1 h (Yc j c) 1 one_pos).1
 --> H : ∀ (j : Fin 3) (c : Space), I (fun x => 1 * ‖x j - c‖⁻¹ * p x ^ 2) (∫ (x : X), 1 * ‖x j - c‖⁻¹ * p x ^ 2)
 have i:=(IS fun j=>(H j cS).m 14).c (g:=fun x=>B x*p x^2) (fun x=>by unfold B;s3;/-> x : X  ⊢ 14 * (1 * ‖x 0 - cS‖⁻¹ * p x ^ 2) + 14 * (1 * ‖x 1 - cS‖⁻¹ * p x ^ 2) + 14 * (1 * ‖x 2 - cS‖⁻¹ * p x ^ 2) = (14 * ‖x 0 - cS‖⁻¹ + 14 * ‖x 1 - cS‖⁻¹ + 14 * ‖x 2 - cS‖⁻¹) * p x ^ 2 -/ ring)
 --> i : I (fun x => B x * p x ^ 2) (∑ i, 14 * ∫ (x : X), 1 * ‖x i - cS‖⁻¹ * p x ^ 2)
 exact (((II i.i).add ((IS fun j=>H j cB).m 5)).c fun x=>by unfold A B;s3;ring).e
lemma vir (h:S.IsState p) (c:ℝ) (c0:0<c):E≤c^2*T p/2+c*(mean R p-mean B p):=by
 let u:X:=fun _=>(1-c)•cS
 have q:W (fun x=>p (c•x+u)):=⟨h.1.comp (by fun_prop),(h.2.1.comp_homeomorph (Homeomorph.addRight u)).comp_smul c0.ne'⟩
 obtain ⟨v,v0,V'⟩:∃v:ℝ,0<v ∧ ∀f:X→ℝ,∫ x,f (c•x)=v*∫ x,f x:=⟨_,by positivity,fun f=>Measure.integral_comp_smul volume f c⟩
 have V (f:X→ℝ):∫ x,f (c•x+u)=v*∫ x,f x:=by rw [V' (fun x=>f (x+u)),integral_add_right_eq_self]
 have d (j k x):D j k (fun x=>p (c•x+u)) x=c*D j k p (c•x+u):=by
  unfold D;rw [fderiv_comp_smul (f:=fun x=>p (x+u))];/-> ⊢ (c • fderiv ℝ (fun x => p (x + u)) (c • x)) (ee j k) = c * (fderiv ℝ p (c • x + u)) (ee j k) -/ simp [fderiv_comp_add_right]
 have t:T (fun x=>p (c•x+u))=c^2*(v*T p):=by
  simp only [T,K,Finset.mul_sum,d];congr 1;ext j;congr 1;ext k
  --> j k : Fin 3
  --> ⊢ ∫ (x : X), o x * (c * D j k p (c • x + u)) * (c * D j k p (c • x + u)) = c ^ 2 * (v * ∫ (x : X), o x * D j k p x * D j k p x)
  rw [←V,←integral_const_mul];congr 1;ext x;simp only [o];/-> x : X  ⊢ 1 * (c * D j k p (c • x + u)) * (c * D j k p (c • x + u)) = c ^ 2 * (1 * D j k p (c • x + u) * D j k p (c • x + u)) -/ ring
 have M (f:X→ℝ) (e:∀x,f (c•x+u)=c⁻¹*f x):mean f (fun x=>p (c•x+u))=c*(v*mean f p):=by
  unfold mean;rw [←V,←integral_const_mul];congr 1;ext x;rw [e];/-> x : Fin 3 → Space  ⊢ f x * (fun x => p (c • x + u)) x ^ 2 = c * (c⁻¹ * f x * p (c • x + u) ^ 2) -/ field_simp
 have r:=M R fun x=>by
  --> x : X  ⊢ R (c • x + u) = c⁻¹ * R x
  simp only [R,Pi.add_apply,u,add_sub_add_right_eq_sub,Pi.smul_apply,←smul_sub,norm_smul,Real.norm_of_nonneg c0.le];/-> ⊢ (c * ‖x 1 - x 0‖)⁻¹ + (c * ‖x 2 - x 0‖)⁻¹ + (c * ‖x 2 - x 1‖)⁻¹ = c⁻¹ * (‖x 1 - x 0‖⁻¹ + ‖x 2 - x 0‖⁻¹ + ‖x 2 - x 1‖⁻¹) -/ ring
 --> r : (mean R fun x => p (c • x + u)) = c * (v * mean R p)
 have b:=M B fun x=>by
  --> x : X  ⊢ B (c • x + u) = c⁻¹ * B x
  have e (i):(c•x+u) i-cS=c•(x i-cS):=by simp only [u,Pi.add_apply,Pi.smul_apply];/-> ⊢ c • x i + (1 - c) • cS - cS = c • (x i - cS) -/ module
  simp only [B,e,norm_smul,Real.norm_of_nonneg c0.le];s3;/-> ⊢ 14 * (c * ‖x 0 - cS‖)⁻¹ + 14 * (c * ‖x 1 - cS‖)⁻¹ + 14 * (c * ‖x 2 - cS‖)⁻¹ = c⁻¹ * (14 * ‖x 0 - cS‖⁻¹ + 14 * ‖x 1 - cS‖⁻¹ + 14 * ‖x 2 - cS‖⁻¹) -/ ring
 --> b : (mean B fun x => p (c • x + u)) = c * (v * mean B p)
 have n:mean o (fun x=>p (c•x+u))=v*mean o p:=V fun x=>1*p x^2
 have:=var q fun i j a b x=>h.2.2.1 i j a b (c•x+u)
 --> this : (E * mean o fun x => p (c • x + u)) ≤ ((T fun x => p (c • x + u)) / 2 + mean R fun x => p (c • x + u)) - mean A fun x => p (c • x + u)
 rw [AB q,t,r,b,n,s1 h] at this
 --> this : E * (v * 1) ≤ c ^ 2 * (v * T p) / 2 + c * (v * mean R p) - (c * (v * mean B p) + 5 * ∑ j, ∫ (x : X), 1 * ‖x j - cB‖⁻¹ * p (c • x + u) ^ 2)
 apply le_of_mul_le_mul_left _ v0
 --> ⊢ v * E ≤ v * (c ^ 2 * T p / 2 + c * (mean R p - mean B p))
 have z:0≤∑j,∫ x:X,1*‖x j-cB‖⁻¹*p (c•x+u)^2:=by positivity
 linarith
lemma kb (h:S.IsState p) (l:T p/2+mean R p-mean A p≤E+0.00001):
 T p≤4400 ∧ E≤0.001-T p/6+2.5*∑j,√(K j o p):=by
 constructor
 --> ⊢ T p ≤ 4400
 · linarith [(sw h).aa.2,s1 h,E0 h,m0 R0 p]
 --> ⊢ E ≤ 1e-3 - T p / 6 + 2.5 * ∑ j, √(K j o p)
 · linarith [vir h (1/3) (by simp),AB (sw h),Finset.sum_le_sum (s:=.univ) fun j _=>Real.le_sqrt_of_sq_le (hs h j cB)]
lemma nu (e m s k:ℝ) (a:0 ≤ m) (b:m ≤ s) (c:s^2/2 ≤ k) (d:k≤4400) (h:e≤436.38-k/6+2.5*s):e*m+0.39*k≤18303:=by
 have z:=a.trans b
 --> z : 0 ≤ s
 rcases le_total e 0 with u|u
 --> u : e ≤ 0
 · nlinarith
 --> u : 0 ≤ e
 have:=mul_le_mul_of_nonneg_left b u
 --> this : e * m ≤ e * s
 have:=mul_le_mul_of_nonneg_left h z
 --> this : s * e ≤ s * (436.38 - k / 6 + 2.5 * s)
 rcases le_total s 3 with v|v
 --> v : s ≤ 3
 · have:e≤500:=by nlinarith
   nlinarith
 --> v : 3 ≤ s
 linarith [mul_le_mul_of_nonneg_left c (show 0 ≤ s/6-0.39 by linarith),mul_nonneg z (sq_nonneg (s-53.928)),sq_nonneg (s-53.93),sq_nonneg (s-60)]
lemma nd (e m s k:ℝ) (a:0 ≤ m) (b:m ≤ s) (c:s^2/1 ≤ k) (d:k≤4400) (h:e≤445.76-k/6+2.5*s):e*m+0.39*k≤12019 := …  -- left out, as it's much like another proof
lemma sp0 (a i p):0 ≤ mean (sp a i) p:=m0 (fun x=>by unfold sp spike;positivity) p
lemma dn (e:E≤0) (ha:0<a):Near fun p=>mean (sp a 2) p≤3877:=by
 obtain ⟨C,b,d⟩:=bd ha
 --> C : ℝ;  b : ∀ (v : Space), G a v ^ 2 ≤ C
 --> d : ∀ (i j k : Fin 3) (x : X), D j k (fun x => G a (x i - cB)) x ^ 2 ≤ C
 obtain ⟨t,t0,H⟩:=stat e ((Yc 2 cB).gg ha) (fun _=>G0 _ _) C (fun _=>b _) (d 2) (by
  --> ⊢ ∀ (i j : Fin 3), (↑i < 2 ↔ ↑j < 2) → ∀ (x : Fin 3 → Space), G a ((x ∘ ⇑(Equiv.swap i j)) 2 - cB) = G a (x 2 - cB)
  intro i j;/-> i j : Fin 3 -/ fin_cases i <;> fin_cases j <;> simp [Equiv.swap_apply_def])
 --> t : ℝ;  t0 : t > 0
 --> H : ∀ (p : (Fin 3 → Space) → ℝ), S.IsState p → S.energy p ≤ S.groundEnergy + t → (fun p => T p / 2 + mean R p - mean A p ≤ E + 1e-5 ∧ ∀ (f : X → ℝ) (r : ℝ), I f r → (∀ (x : X), f x ≤ cr (fun x => G a (x 2 - cB)) p x) → r ≤ E * mean (fun x => G a (x 2 - cB)) p + 1) p
 refine ⟨t,t0,fun p h l=>?_⟩
 --> p : (Fin 3 → Space) → ℝ;  h : S.IsState p;  l : S.energy p ≤ S.groundEnergy + t
 --> ⊢ (fun p => mean (sp a 2) p ≤ 3877) p
 obtain ⟨l,H⟩:=H p h l
 --> l : T p / 2 + mean R p - mean A p ≤ E + 1e-5
 --> H : ∀ (f : X → ℝ) (r : ℝ), I f r → (∀ (x : X), f x ≤ cr (fun x => G a (x 2 - cB)) p x) → r ≤ E * mean (fun x => G a (x 2 - cB)) p + 1
 --> ⊢ mean (sp a 2) p ≤ 3877
 obtain ⟨f,r,i,c,d⟩:=core (sw h) ha 2
 --> f : X → ℝ;  r : ℝ;  i : I f r;  c : ∀ (x : X), f x ≤ cr (fun x => G a (x 2 - cB)) p x
 --> d : Real.pi * mean (sp a 2) p - 427 * mean (fun x => G a (x 2 - cB)) p - 0.39 * K 2 o p - 156 * mean o p ≤ r
 obtain ⟨u,v⟩:=kb h l
 --> u : T p ≤ 4400;  v : E ≤ 1e-3 - T p / 6 + 2.5 * ∑ j, √(K j o p)
 simp only [T,Fin.sum_univ_three] at u v
 --> u : K 0 o p + K 1 o p + K 2 o p ≤ 4400
 --> v : E ≤ 1e-3 - (K 0 o p + K 1 o p + K 2 o p) / 6 + 2.5 * (√(K 0 o p) + √(K 1 o p) + √(K 2 o p))
 have q (j):=Real.sq_sqrt (K0 j p)
 --> q : ∀ (j : Fin 3), √(K j o p) ^ 2 = K j o p
 have:=nd (427+E) _ _ (K 2 o p) (m0 (fun _=>G0 _ _) p) (gs h ha 2) (by linarith [q 2]) (by linarith [K0 0 p,K0 1 p]) (by linarith [q 0,q 1,sq_nonneg (√(K 0 o p)-7.5),sq_nonneg (√(K 1 o p)-7.5)])
 --> this : (427 + E) * mean (fun x => G a (x 2 - cB)) p + 0.39 * K 2 o p ≤ 12019
 linarith [H f r i c,s1 h,mul_le_mul_of_nonneg_left Real.pi_gt_d4.le (sp0 a 2 p)]
lemma up (e:E≤0) (ha:0<a):Near fun p=>mean (sp a 0) p+mean (sp a 1) p≤5926:=by
 obtain ⟨C,b,d⟩:=bd ha
 --> C : ℝ;  b : ∀ (v : Space), G a v ^ 2 ≤ C
 --> d : ∀ (i j k : Fin 3) (x : X), D j k (fun x => G a (x i - cB)) x ^ 2 ≤ C
 have s (i):=(Yc i cB).gg ha
 --> s : ∀ (i : Fin 3), Sm fun x => G a (x i - cB)
 have Q {x y:ℝ} (h:x^2≤C) (i:y^2≤C):(x+y)^2≤4*C:=by linarith [sq_nonneg (x-y)]
 obtain ⟨t,t0,H⟩:=stat e ((s 0).add (s 1)) (fun _=>add_nonneg (G0 _ _) (G0 _ _)) (4*C) (fun _=>Q (b _) (b _)) (fun j k x=>by rw [Da (s 0) (s 1)];exact Q (d ..) (d ..)) (by
  --> ⊢ ∀ (i j : Fin 3), (↑i < 2 ↔ ↑j < 2) → ∀ (x : Fin 3 → Space), G a ((x ∘ ⇑(Equiv.swap i j)) 0 - cB) + G a ((x ∘ ⇑(Equiv.swap i j)) 1 - cB) = G a (x 0 - cB) + G a (x 1 - cB)
  intro i j;fin_cases i <;> fin_cases j <;> simp [Equiv.swap_apply_def] <;> exact fun _=>add_comm _ _)
 --> t : ℝ;  t0 : t > 0
 --> H : ∀ (p : (Fin 3 → Space) → ℝ), S.IsState p → S.energy p ≤ S.groundEnergy + t → (fun p => T p / 2 + mean R p - mean A p ≤ E + 1e-5 ∧ ∀ (f : X → ℝ) (r : ℝ), I f r → (∀ (x : X), f x ≤ cr (fun x => G a (x 0 - cB) + G a (x 1 - cB)) p x) → r ≤ E * mean (fun x => G a (x 0 - cB) + G a (x 1 - cB)) p + 1) p
 refine ⟨t,t0,fun p h l=>?_⟩
 --> p : (Fin 3 → Space) → ℝ;  h : S.IsState p;  l : S.energy p ≤ S.groundEnergy + t
 --> ⊢ (fun p => mean (sp a 0) p + mean (sp a 1) p ≤ 5926) p
 obtain ⟨l,H⟩:=H p h l
 --> l : T p / 2 + mean R p - mean A p ≤ E + 1e-5
 --> H : ∀ (f : X → ℝ) (r : ℝ), I f r → (∀ (x : X), f x ≤ cr (fun x => G a (x 0 - cB) + G a (x 1 - cB)) p x) → r ≤ E * mean (fun x => G a (x 0 - cB) + G a (x 1 - cB)) p + 1
 --> ⊢ mean (sp a 0) p + mean (sp a 1) p ≤ 5926
 obtain ⟨f,r,i,c,d⟩:=core (sw h) ha 0
 --> f : X → ℝ;  r : ℝ;  i : I f r;  c : ∀ (x : X), f x ≤ cr (fun x => G a (x 0 - cB)) p x
 --> d : Real.pi * mean (sp a 0) p - 427 * mean (fun x => G a (x 0 - cB)) p - 0.39 * K 0 o p - 156 * mean o p ≤ r
 obtain ⟨f',r',i',c',d'⟩:=core (sw h) ha 1
 --> f' : X → ℝ;  r' : ℝ;  i' : I f' r';  c' : ∀ (x : X), f' x ≤ cr (fun x => G a (x 1 - cB)) p x
 --> d' : Real.pi * mean (sp a 1) p - 427 * mean (fun x => G a (x 1 - cB)) p - 0.39 * K 1 o p - 156 * mean o p ≤ r'
 replace H:=H _ _ (i.add i') fun x=>(add_le_add (c x) (c' x)).trans_eq (by simp only [cr,Da (s 0) (s 1)];s3;/-> x : X  ⊢ (long) -/ ring)
 --> H : r + r' ≤ E * mean (fun x => G a (x 0 - cB) + G a (x 1 - cB)) p + 1
 rw [mean] at H
 --> H : r + r' ≤ (E * ∫ (x : Fin 3 → Space), (G a (x 0 - cB) + G a (x 1 - cB)) * p x ^ 2) + 1
 simp only [add_mul] at H
 --> H : r + r' ≤ (E * ∫ (x : Fin 3 → Space), G a (x 0 - cB) * p x ^ 2 + G a (x 1 - cB) * p x ^ 2) + 1
 rw [(((sw h).m (s 0)).add ((sw h).m (s 1))).e] at H
 --> H : r + r' ≤ E * (mean (fun x => G a (x 0 - cB)) p + mean (fun x => G a (x 1 - cB)) p) + 1
 obtain ⟨u,v⟩:=kb h l
 --> u : T p ≤ 4400;  v : E ≤ 1e-3 - T p / 6 + 2.5 * ∑ j, √(K j o p)
 simp only [T,Fin.sum_univ_three] at u v
 --> u : K 0 o p + K 1 o p + K 2 o p ≤ 4400
 --> v : E ≤ 1e-3 - (K 0 o p + K 1 o p + K 2 o p) / 6 + 2.5 * (√(K 0 o p) + √(K 1 o p) + √(K 2 o p))
 have q (j):=Real.sq_sqrt (K0 j p)
 --> q : ∀ (j : Fin 3), √(K j o p) ^ 2 = K j o p
 have:=nu (427+E) _ _ (K 0 o p+K 1 o p) (add_nonneg (m0 (fun _=>G0 _ _) p) (m0 (fun _=>G0 _ _) p)) (add_le_add (gs h ha 0) (gs h ha 1)) (by linarith [q 0,q 1,sq_nonneg (√(K 0 o p)-√(K 1 o p))]) (by linarith [K0 2 p]) (by linarith [q 2,sq_nonneg (√(K 2 o p)-7.5)])
 --> this : (427 + E) * (mean (fun x => G a (x 0 - cB)) p + mean (fun x => G a (x 1 - cB)) p) + 0.39 * (K 0 o p + K 1 o p) ≤ 18303
 linarith [s1 h,mul_le_mul_of_nonneg_left Real.pi_gt_d4.le (add_nonneg (sp0 a 0 p) (sp0 a 1 p))]
lemma gv (ha:0<a):S.groundValue (mean (spinSum 2 fun y=>spike a ‖y-cB‖))∈Set.Icc (-3877:ℝ) 5926:=by
 by_cases n:∃p,S.IsState p
 swap
 --> n : ¬∃ p, S.IsState p
 · have n:=not_exists.1 n
   --> n : ∀ (x : (Fin 3 → Space) → ℝ), ¬S.IsState x
   have:∃e:ℝ,0<e:=⟨1,one_pos⟩
   simp [Particles.groundValue,n,this]
 --> n : ∃ p, S.IsState p
 obtain ⟨p,h⟩:=n
 --> p : (Fin 3 → Space) → ℝ;  h : S.IsState p
 obtain ⟨t,t0,U⟩:=up (E0 h) ha
 --> t : ℝ;  t0 : t > 0
 --> U : ∀ (p : (Fin 3 → Space) → ℝ), S.IsState p → S.energy p ≤ S.groundEnergy + t → (fun p => mean (sp a 0) p + mean (sp a 1) p ≤ 5926) p
 obtain ⟨d,d0,L⟩:=dn (E0 h) ha
 --> d : ℝ;  d0 : d > 0
 --> L : ∀ (p : (Fin 3 → Space) → ℝ), S.IsState p → S.energy p ≤ S.groundEnergy + d → (fun p => mean (sp a 2) p ≤ 3877) p
 have M {p} (h:S.IsState p):mean (spinSum 2 fun y=>spike a ‖y-cB‖) p=mean (sp a 0) p+mean (sp a 1) p+ -1*mean (sp a 2) p:=by
  have H (i):=(sw h).m (sps ha i)
  --> H : ∀ (i : Fin 3), I (fun x => sp a i x * p x ^ 2) (mean (sp a i) p)
  exact ((((H 0).add (H 1)).add ((H 2).m (-1))).c fun x=>by simp [spinSum,Fin.sum_univ_three,sp];ring).e
 have Z (s:Set ℝ) (a:-3877∈s) (b:∀x∈s,x≤5926):sSup s∈Set.Icc (-3877:ℝ) 5926:=⟨le_csSup ⟨_,b⟩ a,csSup_le ⟨_,a⟩ b⟩
 apply Z
 --> ⊢ -3877 ∈ {a_1 | ∃ ε > 0, ∀ (ψ : (Fin 3 → Space) → ℝ), S.IsState ψ → S.energy ψ ≤ S.groundEnergy + ε → a_1 ≤ mean … ψ}
 · exact ⟨d,d0,fun p h l=>by linarith [M h,L p h l,sp0 a 0 p,sp0 a 1 p]⟩
 --> ⊢ ∀ x ∈ {a_1 | ∃ ε > 0, ∀ (ψ : (Fin 3 → Space) → ℝ), S.IsState ψ → S.energy ψ ≤ S.groundEnergy + ε → a_1 ≤ mean … ψ}, x ≤ 5926
 rintro x ⟨e,e0,H⟩
 --> x e : ℝ;  e0 : e > 0
 --> H : ∀ (ψ : (Fin 3 → Space) → ℝ), S.IsState ψ → S.energy ψ ≤ S.groundEnergy + e → x ≤ mean (spinSum 2 fun y => spike a ‖y - cB‖) ψ
 obtain ⟨_,⟨q,i,rfl⟩,l⟩:=Real.lt_sInf_add_pos (s:=S.energy '' {p|S.IsState p}) ⟨_,p,h,rfl⟩ (lt_min e0 t0)
 --> q : (Fin 3 → Space) → ℝ;  i : q ∈ {p | S.IsState p}
 --> l : S.energy q < sInf (S.energy '' {p | S.IsState p}) + min e t
 change _ < S.groundEnergy+_ at l
 --> l : S.energy q < S.groundEnergy + min e t
 linarith [M i,sp0 a 2 q,H q i (by linarith [min_le_left e t]),U q i (by linarith [min_le_right e t])]
theorem main : Facts → Claim (-3877) ∧ ¬Claim (5926.01) := by
 intro _
 --> a✝ : Facts
 have H:=eventually_nhdsWithin_of_forall (s:=Set.Ioi (0:ℝ)) (a:=0) fun a h=>gv (a:=a) h
 --> H : ∀ᶠ (x : ℝ) in nhdsWithin 0 (Set.Ioi 0), S.groundValue (mean (spinSum 2 fun y => spike x ‖y - cB‖)) ∈ Set.Icc (-3877) 5926
 have L:=H.mono fun _ h=>h.1
 --> L : ∀ᶠ (x : ℝ) in nhdsWithin 0 (Set.Ioi 0), -3877 ≤ S.groundValue (mean (spinSum 2 fun y => spike x ‖y - cB‖))
 have U:=H.mono fun _ h=>h.2
 --> U : ∀ᶠ (x : ℝ) in nhdsWithin 0 (Set.Ioi 0), S.groundValue (mean (spinSum 2 fun y => spike x ‖y - cB‖)) ≤ 5926
 refine ⟨Filter.le_liminf_of_le (Filter.isCoboundedUnder_ge_of_eventually_le _ U) L,fun h=>?_⟩
 --> h : Claim 5926.01  ⊢ False
 have:quantity≤5926:=Filter.liminf_le_of_frequently_le U.frequently ⟨_,L⟩
 unfold Claim at h;/-> h : 5926.01 ≤ quantity -/ linarith
```
